# Pd³⁹⁺: beta decay: bounds proved in Lean

## Problem

I want rigorous lower and upper bounds on the probability that a sudden change of nuclear charge, as in beta decay, leaves the electrons unexcited in the palladium ion Pd³⁹⁺. The charge of the nucleus goes from 46 to 47, and nothing else changes. The probability is the squared overlap of the lowest states of total spin 3/2 before and after. The Hamiltonian is the nonrelativistic Coulomb one, with a fixed point nucleus.

## Result

The exact value is between 0.0 and 0.99998746.

## The claim in Lean 4

```lean
import Mathlib

open MeasureTheory

abbrev Space := EuclideanSpace ℝ (Fin 3)

/-- `N` quantum particles: their masses, their potential energy, and a condition on their wave function. -/
structure Particles (N : ℕ) where
  mass : Fin N → ℝ
  potential : (Fin N → Space) → ℝ
  Allowed : ((Fin N → Space) → ℝ) → Prop

def Particles.IsState {N : ℕ} (S : Particles N) (ψ : (Fin N → Space) → ℝ) : Prop :=
  ContDiff ℝ (⊤ : ℕ∞) ψ ∧ HasCompactSupport ψ ∧ S.Allowed ψ ∧ ∫ x, ψ x ^ 2 = 1

noncomputable def kinetic {N : ℕ} (mass : Fin N → ℝ) (ψ : (Fin N → Space) → ℝ)
    (x : Fin N → Space) : ℝ :=
  ∑ i, ∑ k, fderiv ℝ ψ x (Pi.single i (EuclideanSpace.single k 1)) ^ 2 / (2 * mass i)

noncomputable def Particles.energy {N : ℕ} (S : Particles N) (ψ : (Fin N → Space) → ℝ) : ℝ :=
  ∫ x, (kinetic S.mass ψ x + S.potential x * ψ x ^ 2)

noncomputable def Particles.groundEnergy {N : ℕ} (S : Particles N) : ℝ :=
  sInf (S.energy '' {ψ | S.IsState ψ})

/-- The Pauli principle for electrons, of which the first `up` have spin up and the rest spin down. -/
def Pauli {N : ℕ} (up : ℕ) (ψ : (Fin N → Space) → ℝ) : Prop :=
  ∀ i j : Fin N, i ≠ j → (i.val < up ↔ j.val < up) → ∀ x, ψ (x ∘ Equiv.swap i j) = -ψ x

/-- The Coulomb energy of electrons at `x`, among nuclei given as (charge, position). -/
noncomputable def coulomb {N : ℕ} (nuclei : List (ℝ × Space)) (x : Fin N → Space) : ℝ :=
  ∑ i, ((∑ j ∈ Finset.Iio i, 1 / ‖x i - x j‖) - (nuclei.map fun n => n.1 / ‖x i - n.2‖).sum)

/-- The Coulomb repulsion of the nuclei, with each pair counted once. -/
noncomputable def nuclearRepulsion : List (ℝ × Space) → ℝ
  | [] => 0
  | n :: rest => (rest.map fun m => n.1 * m.1 / ‖n.2 - m.2‖).sum + nuclearRepulsion rest

/-- `N` electrons, `up` of them with spin up, among fixed nuclei. -/
noncomputable def molecule (N up : ℕ) (nuclei : List (ℝ × Space)) : Particles N where
  mass _ := 1
  potential x := coulomb nuclei x + nuclearRepulsion nuclei
  Allowed := Pauli up

/-- The same particles, with a further condition on their wave function. -/
def Particles.restrict {N : ℕ} (S : Particles N) (P : ((Fin N → Space) → ℝ) → Prop) : Particles N :=
  { S with Allowed := fun ψ => S.Allowed ψ ∧ P ψ }

/-- The same particles, with `V` added to their potential energy. -/
def Particles.perturb {N : ℕ} (S : Particles N) (V : (Fin N → Space) → ℝ) : Particles N :=
  { S with potential := fun x => S.potential x + V x }

/-- The energy levels, by the min-max principle. They are counted from 0, with multiplicity. -/
noncomputable def Particles.level {N : ℕ} (S : Particles N) (k : ℕ) : ℝ :=
  sInf {E | ∃ ψ : Fin (k + 1) → (Fin N → Space) → ℝ, ∀ c : Fin (k + 1) → ℝ, ∑ a, c a ^ 2 = 1 →
    S.IsState (∑ a, c a • ψ a) ∧ S.energy (∑ a, c a • ψ a) ≤ E}

noncomputable def mean {N : ℕ} (f ψ : (Fin N → Space) → ℝ) : ℝ :=
  ∫ x, f x * ψ x ^ 2

/-- The value of `A` in the ground state, or its least value if there are several: the lower limit of
`A ψ` as the energy of `ψ` tends to the lowest. -/
noncomputable def Particles.groundValue {N : ℕ} (S : Particles N) (A : ((Fin N → Space) → ℝ) → ℝ) : ℝ :=
  sSup {a | ∃ ε > 0, ∀ ψ, S.IsState ψ → S.energy ψ ≤ S.groundEnergy + ε → a ≤ A ψ}

/-- Fock's condition that the spin can't be raised. With `Pauli up`, it makes the total spin exactly `up - N / 2`. -/
def PureSpin {N : ℕ} (up : ℕ) (ψ : (Fin N → Space) → ℝ) : Prop :=
  ∀ j : Fin N, up ≤ j.val → ∀ x, ψ x = ∑ i : Fin N with i.val < up, ψ (x ∘ Equiv.swap i j)

/-- The value of `A` between the lowest states of `S` and `T`: the lower limit of `A ψ φ` as the
energies of `ψ` and `φ` tend to the lowest. -/
noncomputable def transitionValue {N M : ℕ} (S : Particles N) (T : Particles M)
    (A : ((Fin N → Space) → ℝ) → ((Fin M → Space) → ℝ) → ℝ) : ℝ :=
  sSup {a | ∃ ε > 0, ∀ ψ φ, S.IsState ψ → T.IsState φ →
    S.energy ψ ≤ S.groundEnergy + ε → T.energy φ ≤ T.groundEnergy + ε → a ≤ A ψ φ}

noncomputable def nuclei : List (ℝ × Space) :=
  [(46, !₂[0, 0, 0])]

noncomputable def decayed : List (ℝ × Space) :=
  [(47, !₂[0, 0, 0])]

noncomputable def before : Particles 7 :=
  (molecule 7 5 nuclei).restrict fun ψ =>
    PureSpin 5 ψ

noncomputable def after : Particles 7 :=
  (molecule 7 5 decayed).restrict fun ψ =>
    PureSpin 5 ψ

noncomputable def quantity : ℝ :=
  transitionValue before after fun ψ φ =>
    (∫ x, φ x * ψ x) ^ 2

def Claim (bound : ℝ) : Prop :=
  bound ≤ quantity
```

## Numerical facts

These assertions were checked in ball arithmetic. The proof assumes them, as the proposition `Facts` about exact real numbers, with their definitions in the namespace `Numerics`. A body of `...` stands for an array in the certificate.

```python
# Left out here: 65 repetitive lines, which define qm_gauss_derivative, qm_gauss_coefficient, qm_boys_down, qm_hermite_coulomb, qm_expansion, qm_product, qm_overlap, qm_slopes, qm_triple, ga, gl, gC.

@table(23,23)
def gS(p:Nat,q:Nat)->Real:
    return qm_overlap(ga(p),0,gl(p,0),ga(q),0,gl(q,0))*qm_overlap(ga(p),0,gl(p,1),ga(q),0,gl(q,1))*qm_overlap(ga(p),0,gl(p,2),ga(q),0,gl(q,2))
@table(23,23)
def gT(p:Nat,q:Nat)->Real:
    return qm_slopes(ga(p),0,gl(p,0),ga(q),0,gl(q,0))*qm_overlap(ga(p),0,gl(p,1),ga(q),0,gl(q,1))*qm_overlap(ga(p),0,gl(p,2),ga(q),0,gl(q,2))/2+qm_overlap(ga(p),0,gl(p,0),ga(q),0,gl(q,0))*qm_slopes(ga(p),0,gl(p,1),ga(q),0,gl(q,1))*qm_overlap(ga(p),0,gl(p,2),ga(q),0,gl(q,2))/2+qm_overlap(ga(p),0,gl(p,0),ga(q),0,gl(q,0))*qm_overlap(ga(p),0,gl(p,1),ga(q),0,gl(q,1))*qm_slopes(ga(p),0,gl(p,2),ga(q),0,gl(q,2))/2
@table(23,23)
def gV(p:Nat,q:Nat)->Real:
    return 2*pi/(ga(p)+ga(q))*sum(qm_product(ga(p),0,gl(p,0),ga(q),0,gl(q,0),t0)*(sum(qm_product(ga(p),0,gl(p,1),ga(q),0,gl(q,1),t1)*(sum(qm_product(ga(p),0,gl(p,2),ga(q),0,gl(q,2),t2)*(qm_hermite_coulomb((ga(p)+ga(q)),t0,t1,t2,0,0,0)) for t2 in range(gl(p,2)+gl(q,2)+1))) for t1 in range(gl(p,1)+gl(q,1)+1))) for t0 in range(gl(p,0)+gl(q,0)+1))
def gG(p:Nat,q:Nat,r:Nat,s:Nat)->Real:
    return 2*pi**2*sqrt(pi/((ga(p)+ga(q))+(ga(r)+ga(s))))/((ga(p)+ga(q))*(ga(r)+ga(s)))*sum(qm_product(ga(p),0,gl(p,0),ga(q),0,gl(q,0),t0)*(sum(qm_product(ga(p),0,gl(p,1),ga(q),0,gl(q,1),t1)*(sum(qm_product(ga(p),0,gl(p,2),ga(q),0,gl(q,2),t2)*(sum(qm_product(ga(r),0,gl(r,0),ga(s),0,gl(s,0),u0)*(sum(qm_product(ga(r),0,gl(r,1),ga(s),0,gl(s,1),u1)*(sum(qm_product(ga(r),0,gl(r,2),ga(s),0,gl(s,2),u2)*((-1)**(u0+u1+u2)*qm_hermite_coulomb((ga(p)+ga(q))*(ga(r)+ga(s))/((ga(p)+ga(q))+(ga(r)+ga(s))),t0+u0,t1+u1,t2+u2,0,0,0)) for u2 in range(gl(r,2)+gl(s,2)+1))) for u1 in range(gl(r,1)+gl(s,1)+1))) for u0 in range(gl(r,0)+gl(s,0)+1))) for t2 in range(gl(p,2)+gl(q,2)+1))) for t1 in range(gl(p,1)+gl(q,1)+1))) for t0 in range(gl(p,0)+gl(q,0)+1))
@table(5,5)
def gW(i:Nat,j:Nat)->Real:
    return sum(gC(j,p)*sum(gS(p,q)*gC(i,q) for q in range(23)) for p in range(23))-sum(gW(k,j)*gW(k,i)/gW(k,k) for k in range(i))
@table(5,23)
def gU(i:Nat,p:Nat)->Real:
    return (gC(i,p)-sum(gW(k,i)/sqrt(gW(k,k))*gU(k,p) for k in range(i)))/sqrt(gW(i,i))
@table(23,23)
def gP(p:Nat,q:Nat)->Real:
    return sum(gU(i,p)*gU(i,q) for i in range(5))
@table(23,23)
def gQ(p:Nat,q:Nat)->Real:
    return sum(gU(i,p)*gU(i,q) for i in range(2))
assert all(0<ga(p) for p in range(23))
assert all(0<gW(i,i) for i in range(5))
assert show(sum((gP(p,q)+gQ(p,q))*(gT(p,q)-46*gV(p,q)) for p in range(23) for q in range(23))+sum(((gP(p,q)+gQ(p,q))*(gP(r,s)+gQ(r,s))-gP(p,s)*gP(q,r)-gQ(p,s)*gQ(q,r))*gG(p,q,r,s) for p in range(23) for q in range(23) for r in range(23) for s in range(23))/2)<=-3230
```

The certificate's arrays, by value or by size: ga: 23; gl: 23 × 3; gC: 5 × 23.

The calls to `show` printed:

```text
[-3241.124300314366784076162 +/- 2.69e-22]
```

## Proof

Comments that start with `-->` or `/->` are Lean's own output: what is new in the first goal and its hypotheses before the next tactic, apart from very long entries. In them, … is a subterm that hasn't changed since that goal or hypothesis was last shown.

```lean
-- Left out here: 982 repetitive declarations (Config, unit, unitOf, …, gto_repulsion).
section
open QM
noncomputable section
def At (Z:ℝ) : Particles 7 := (molecule 7 5 [(Z,!₂[0,0,0])]).restrict fun ψ => PureSpin 5 ψ
def WW (x:Config 7) : ℝ := ∑ i, 1/‖x i-0‖
def VV (x:Config 7) : ℝ := ∑ i, ∑ j∈Finset.Iio i, 1/‖x i-x j‖
def TT (f:Config 7→ℝ) : ℝ := ∑ i, ∫ x, gradSqOf i f x
lemma zz : (!₂[0,0,0]:Space)=0 := by ext i; fin_cases i <;> rfl
lemma en (Z) {f} (h:Test f) : (At Z).energy f=TT f/2+mean VV f-Z*mean WW f := by
  rw [energy_eq (S:=At Z) (Weight.molecule 5 _) h.trial]
  --> ⊢ ∑ i, (∫ (x : Config 7), gradSqOf i f x) / (2 * (At Z).mass i) + ∫ (x : Fin 7 → Space), (At Z).potential x * f x ^ 2 = …
  have e (x) : (At Z).potential x*f x^2=VV x*f x^2-Z*(WW x*f x^2) := by
    rw [←mul_assoc,←sub_mul]; congr 1
    --> ⊢ (At Z).potential x = VV x - Z * WW x
    simp [At,Particles.restrict,molecule,coulomb,nuclearRepulsion,zz,VV,WW,Finset.mul_sum,div_eq_mul_inv]
  simp only [e]
  --> ⊢ … + ∫ (x : Fin 7 → Space), VV x * f x ^ 2 - Z * (WW x * f x ^ 2) = …
  rw [integral_sub (by unfold VV; fun_prop) (by unfold WW; fun_prop),integral_const_mul]
  --> ⊢ … + ((∫ (a : Fin 7 → Space), VV a * f a ^ 2) - Z * ∫ (a : Fin 7 → Space), WW a * f a ^ 2) = …
  simp [At,Particles.restrict,molecule,TT,mean,Finset.sum_div,add_sub_assoc]
lemma sc {Z Y f} (r:Regular (At Z)) (h:(At Y).IsState f) (t:ℝ) (ht:0<t) :
    (At Z).groundEnergy ≤ t^2*TT f/2+t*mean VV f-Z*(t*mean WW f) := by
  have s := fun g:Config 7→ℝ => similarity (LinearIsometryEquiv.refl ℝ Space) 0 ht g
  simp only [LinearIsometryEquiv.coe_refl,id,add_zero] at s
  --> s : ∀ (g : Config 7 → ℝ), (∫ (x : Config 7), g fun i => t • x i) = (∫ (x : Config 7), g x) / t ^ (7 * 3) ∧ (Test g → Test fun x => g fun i => t • x i) ∧ ∀ (j : Fin 7) (x : Config 7), gradSqOf j (fun x => g fun i => t • x i) x = t ^ 2 * gradSqOf j g fun i => t • x i
  have T := (s f).2.1 ⟨h.1,h.2.1⟩
  --> T : Test fun x => f fun i => t • x i
  have b := r.le_groundEnergy_iff.1 le_rfl _ T ⟨fun i j a b x => h.2.2.1.1 i j a b (fun i=>t•x i),fun j a x => h.2.2.1.2 j a (fun i=>t•x i)⟩
  --> b : (At Z).groundEnergy * ∫ (x : Fin 7 → Space), (f fun i => t • x i) ^ 2 ≤ (At Z).energy fun x => f fun i => t • x i
  have m (U:Config 7→ℝ) (e:∀x:Config 7,t*U (fun i=>t•x i)=U x) : mean U (fun x=>f fun i=>t•x i)=t*(mean U f/t^(7*3)) := by
    unfold mean
    --> ⊢ ∫ (x : Fin 7 → Space), U x * (fun x => f fun i => t • x i) x ^ 2 = t * ((∫ (x : Fin 7 → Space), U x * f x ^ 2) / t ^ (7 * 3))
    rw [←(s _).1,←integral_const_mul]; /-> ⊢ … = ∫ (a : Config 7), t * ((U fun i => t • a i) * (f fun i => t • a i) ^ 2) -/ simp only [←mul_assoc,e]
  have k : TT (fun x=>f fun i=>t•x i)=t^2*(TT f/t^(7*3)) := by
    simp only [TT,(s f).2.2,integral_const_mul,fun i=>(s (gradSqOf i f)).1,Finset.sum_div,Finset.mul_sum]
  have u (y:Space) : t*(1/‖t•y‖)=1/‖y‖ := by
    rw [norm_smul,Real.norm_of_nonneg ht.le]; /-> ⊢ t * (1 / (t * ‖y‖)) = 1 / ‖y‖ -/ field_simp
  rw [en Z T,k,m VV (by simp only [VV,Finset.mul_sum,←smul_sub,u,implies_true]),m WW (by simp only [WW,Finset.mul_sum,sub_zero,u,implies_true]),(s fun x=>f x^2).1,h.2.2.2] at b
  --> b : (At Z).groundEnergy * (1 / t ^ (7 * 3)) ≤ t ^ 2 * (TT f / t ^ (7 * 3)) / 2 + t * (mean VV f / t ^ (7 * 3)) - Z * (t * (mean WW f / t ^ (7 * 3)))
  apply le_of_mul_le_mul_right (a:=1/t^(7*3)) _ (by positivity)
  --> ⊢ (At Z).groundEnergy * (1 / t ^ (7 * 3)) ≤ (t ^ 2 * TT f / 2 + t * mean VV f - Z * (t * mean WW f)) * (1 / t ^ (7 * 3))
  exact b.trans_eq (by ring)
def UU (x:Config 7) : ℝ := ∑ i, 1/‖x i-0‖^2
lemma hu {f} (h:Test f) : mean UU f ≤ 4*TT f := by
  simp only [mean,UU,TT,Finset.sum_mul,Finset.mul_sum]
  --> ⊢ ∫ (x : Fin 7 → Space), ∑ i, 1 / ‖x i - 0‖ ^ 2 * f x ^ 2 ≤ ∑ i, 4 * ∫ (x : Config 7), gradSqOf i f x
  rw [integral_finsetSum _ (by intros; /-> i✝ : Fin 7;  a✝ : i✝ ∈ Finset.univ  ⊢ Integrable (fun x => 1 / ‖x i✝ - 0‖ ^ 2 * f x ^ 2) volume -/ fun_prop)]
  --> ⊢ ∑ i, ∫ (a : Fin 7 → Space), 1 / ‖a i - 0‖ ^ 2 * f a ^ 2 ≤ ∑ i, 4 * ∫ (x : Config 7), gradSqOf i f x
  exact Finset.sum_le_sum fun i _=>hardy_nucleus h i 0
lemma df {f g} (h:Test f) (k:Test g) (s:ℝ) (hs:s=1∨s= -1) :
    mean WW g-mean WW f ≤ (14/484000)*(mean UU f+mean UU g)+121000*((∫x,f x^2)+(∫x,g x^2)-2*s*∫x,g x*f x) := by
  have a : Weight WW := by unfold WW; /-> ⊢ Weight fun x => ∑ i, 1 / ‖x i - 0‖ -/ fun_prop
  have b : Weight UU := by unfold UU; /-> ⊢ Weight fun x => ∑ i, 1 / ‖x i - 0‖ ^ 2 -/ fun_prop
  have : ∫x,(WW x*g x^2-WW x*f x^2) ≤ ∫x,((14/484000)*(UU x*f x^2+UU x*g x^2)+121000*(f x^2+g x^2-2*s*(g x*f x))) := by
    refine integral_mono (by fun_prop) (by fun_prop) fun x=>?_
    --> x : Config 7  ⊢ WW x * g x ^ 2 - WW x * f x ^ 2 ≤ …
    have c : WW x^2≤7*UU x := by
      simpa [WW,UU] using sq_sum_le_card_mul_sum_sq (s:=Finset.univ) (f:=fun i=>1/‖x i‖)
    have d := mul_le_mul_of_nonneg_right c (show 0≤f x^2+g x^2 by positivity)
    --> d : WW x ^ 2 * (f x ^ 2 + g x ^ 2) ≤ 7 * UU x * (f x ^ 2 + g x ^ 2)
    have e := sq_nonneg (WW x*(g x+s*f x)-242000*(g x-s*f x))
    --> e : 0 ≤ (WW x * (g x + s * f x) - 242000 * (g x - s * f x)) ^ 2
    have e' := sq_nonneg (WW x*(g x-s*f x))
    --> e' : 0 ≤ (WW x * (g x - s * f x)) ^ 2
    rcases hs with rfl|rfl <;> dsimp only <;> linarith
  simpa (disch:=fun_prop) only [mean,integral_add,integral_sub,integral_const_mul] using this
lemma ov (r:Regular (At 46)) (q:Regular (At 47)) (e:(At 46).groundEnergy ≤ -3230) {f g}
    (h:(At 46).IsState f) (k:(At 47).IsState g) (a:(At 46).energy f≤(At 46).groundEnergy+1e-15)
    (b:(At 47).energy g≤(At 47).groundEnergy+1e-15) : (∫x,g x*f x)^2≤0.99998745 := by
  have F:Test f := ⟨h.1,h.2.1⟩
  have G:Test g := ⟨k.1,k.2.1⟩
  rw [en _ F] at a; rw [en _ G] at b
  --> a : TT f / 2 + mean VV f - 46 * mean WW f ≤ (At 46).groundEnergy + 1e-15
  --> b : TT g / 2 + mean VV g - 47 * mean WW g ≤ (At 47).groundEnergy + 1e-15
  have v (f) : 0≤ mean VV f := by unfold mean VV; /-> ⊢ 0 ≤ ∫ (x : Fin 7 → Space), (∑ i, ∑ j < i, 1 / ‖x i - x j‖) * f x ^ 2 -/ positivity
  have c := df F G 1 (.inl rfl)
  --> c : mean WW g - mean WW f ≤ 14 / 484000 * (mean UU f + mean UU g) + 121000 * (((∫ (x : Fin 7 → Space), f x ^ 2) + ∫ (x : Fin 7 → Space), g x ^ 2) - 2 * 1 * ∫ (x : Fin 7 → Space), g x * f x)
  have d := df F G (-1) (.inr rfl)
  --> d : mean WW g - mean WW f ≤ 14 / 484000 * (mean UU f + mean UU g) + 121000 * (((∫ (x : Fin 7 → Space), f x ^ 2) + ∫ (x : Fin 7 → Space), g x ^ 2) - 2 * -1 * ∫ (x : Fin 7 → Space), g x * f x)
  rw [h.2.2.2,k.2.2.2] at c d
  --> c : mean WW g - mean WW f ≤ … + 121000 * (1 + 1 - …)
  --> d : mean WW g - mean WW f ≤ … + 121000 * (1 + 1 - …)
  have := sc r h 1.000001 (by norm_num)
  --> this : (At 46).groundEnergy ≤ 1.000001 ^ 2 * TT f / 2 + 1.000001 * mean VV f - 46 * (1.000001 * mean WW f)
  have := sc r h 0.999999 (by norm_num)
  --> this : (At 46).groundEnergy ≤ 0.999999 ^ 2 * TT f / 2 + 0.999999 * mean VV f - 46 * (0.999999 * mean WW f)
  have := sc q k 1.000001 (by norm_num)
  --> this : (At 47).groundEnergy ≤ 1.000001 ^ 2 * TT g / 2 + 1.000001 * mean VV g - 47 * (1.000001 * mean WW g)
  have := sc q k 0.999999 (by norm_num)
  --> this : (At 47).groundEnergy ≤ 0.999999 ^ 2 * TT g / 2 + 0.999999 * mean VV g - 47 * (0.999999 * mean WW g)
  have := sc q h (47/46) (by norm_num)
  --> this : (At 47).groundEnergy ≤ (47 / 46) ^ 2 * TT f / 2 + 47 / 46 * mean VV f - 47 * (47 / 46 * mean WW f)
  have := sc r k (46/47) (by norm_num)
  --> this : (At 46).groundEnergy ≤ (46 / 47) ^ 2 * TT g / 2 + 46 / 47 * mean VV g - 46 * (46 / 47 * mean WW g)
  have z : |∫x,g x*f x|≤0.999993724 := by
    rw [abs_le]; /-> ⊢ -0.999993724 ≤ ∫ (x : Fin 7 → Space), g x * f x ∧ ∫ (x : Fin 7 → Space), g x * f x ≤ 0.999993724 -/ constructor <;> linarith [v f,v g,hu F,hu G]
  rw [←sq_abs]
  --> ⊢ |∫ (x : Fin 7 → Space), g x * f x| ^ 2 ≤ 0.99998745
  exact (pow_le_pow_left₀ (abs_nonneg _) z 2).trans (by norm_num)
lemma fin (r:∀Z,Regular (At Z)) (e:(At 46).groundEnergy ≤ -3230) : Claim 0 ∧ ¬Claim 0.99998746 := by
  have ex (Z) (ε:ℝ) (h:0<ε) : ∃f,(At Z).IsState f ∧ (At Z).energy f≤(At Z).groundEnergy+ε := by
    by_contra! c
    --> c : ∀ (f : (Fin 7 → Space) → ℝ), (At Z).IsState f → (At Z).groundEnergy + ε < (At Z).energy f
    --> ⊢ False
    have := (r Z).le_groundEnergy_iff_states.2 fun f h=>(c f h).le
    --> this : (At Z).groundEnergy + ε ≤ (At Z).groundEnergy
    linarith
  have key (S:Set ℝ) (a:0∈S) (b:∀x∈S,x≤0.99998745) : 0≤ sSup S ∧ ¬0.99998746≤ sSup S :=
    ⟨le_csSup ⟨_,b⟩ a,by have := csSup_le ⟨_,a⟩ b; /-> S : Set ℝ;  a : 0 ∈ S;  b : ∀ x ∈ S, x ≤ 0.99998745;  this : sSup S ≤ 0.99998745  ⊢ ¬0.99998746 ≤ sSup S -/ linarith⟩
  refine key _ ⟨1,one_pos,fun _ _ _ _ _ _=>sq_nonneg _⟩ ?_
  --> ⊢ ∀ x ∈ {a | ∃ ε > 0, ∀ (ψ φ : (Fin 7 → Space) → ℝ), before.IsState ψ → after.IsState φ → before.energy ψ ≤ before.groundEnergy + ε → after.energy φ ≤ after.groundEnergy + ε → a ≤ (fun ψ φ => (∫ (x : Fin 7 → Space), φ x * ψ x) ^ 2) ψ φ}, x ≤ 0.99998745
  rintro x ⟨ε,p,H⟩
  --> x ε : ℝ;  p : ε > 0
  --> H : ∀ (ψ φ : (Fin 7 → Space) → ℝ), before.IsState ψ → after.IsState φ → before.energy ψ ≤ before.groundEnergy + ε → after.energy φ ≤ after.groundEnergy + ε → x ≤ (fun ψ φ => (∫ (x : Fin 7 → Space), φ x * ψ x) ^ 2) ψ φ
  obtain ⟨f,h,a⟩ := ex 46 (min ε 1e-15) (by positivity)
  --> f : (Fin 7 → Space) → ℝ;  h : (At 46).IsState f
  --> a : (At 46).energy f ≤ (At 46).groundEnergy + min ε 1e-15
  obtain ⟨g,k,b⟩ := ex 47 (min ε 1e-15) (by positivity)
  --> g : (Fin 7 → Space) → ℝ;  k : (At 47).IsState g
  --> b : (At 47).energy g ≤ (At 47).groundEnergy + min ε 1e-15
  rw [add_min,le_min_iff] at a b
  --> a : (At 46).energy f ≤ (At 46).groundEnergy + ε ∧ (At 46).energy f ≤ (At 46).groundEnergy + 1e-15
  --> b : (At 47).energy g ≤ (At 47).groundEnergy + ε ∧ (At 47).energy g ≤ (At 47).groundEnergy + 1e-15
  exact (H f g h k a.1 b.1).trans (ov (r _) (r _) e h k a.2 b.2)
def D5 (u:ℕ→Orbital) (x:Fin 5→Space) : ℝ := (Matrix.of fun i k:Fin 5=>u k (x i)).det
lemma blk (u x) : occupy 7 5 u u x=D5 u ![x 0,x 1,x 2,x 3,x 4]*(u 0 (x 5)*u 1 (x 6)-u 1 (x 5)*u 0 (x 6))/√(Slater.count 7 5) := by
  unfold occupy slater D5
  --> ⊢ (Matrix.of fun i k => sameSpin 5 i k * (fun i => if ↑i < 5 then u ↑i else u (↑i - 5)) k (x i)).det / √(Slater.count 7 5) = (Matrix.of fun i k => u (↑k) (![x 0, x 1, x 2, x 3, x 4] i)).det * … / √(Slater.count 7 5)
  congr 1
  --> ⊢ (Matrix.of fun i k => sameSpin 5 i k * (fun i => if ↑i < 5 then u ↑i else u (↑i - 5)) k (x i)).det = (Matrix.of fun i k => u (↑k) (![x 0, x 1, x 2, x 3, x 4] i)).det * (u 0 (x 5) * u 1 (x 6) - u 1 (x 5) * u 0 (x 6))
  rw [←Matrix.det_fin_two_of,←Matrix.det_fromBlocks_zero₂₁ _ 0,←Matrix.det_submatrix_equiv_self (finSumFinEquiv (m:=5) (n:=2))]
  --> ⊢ (….submatrix ⇑finSumFinEquiv ⇑finSumFinEquiv).det = (Matrix.fromBlocks … 0 0 !![u 0 (x 5), u 1 (x 5); u 0 (x 6), u 1 (x 6)]).det
  congr 1
  --> ⊢ … ⇑finSumFinEquiv ⇑finSumFinEquiv = Matrix.fromBlocks … 0 0 …
  ext (i|i) (j|j) <;> fin_cases i <;> fin_cases j <;> simp [sameSpin,finSumFinEquiv]
set_option maxHeartbeats 4000000 in
lemma ps (u) : PureSpin 5 (occupy 7 5 u u) := by
  intro j h x
  obtain rfl|rfl : j=5∨j=6 := by omega
  all_goals
    simp [Finset.sum_filter,Fin.sum_univ_seven,blk,Equiv.swap_apply_def]
    simp only [←add_div]
    congr 1
    simp [D5,Matrix.det_succ_row_zero,Fin.sum_univ_succ,Fin.succAbove]
    ring
end
end

-- Module B
def B.Facts : Prop :=
  (∀ «p» : ℕ, «p» < (23 : ℕ) → ((0 : ℝ) < (Numerics.«ga» «p»))) ∧
  (∀ «i» : ℕ, «i» < (5 : ℕ) → ((0 : ℝ) < (Numerics.«gW» «i» «i»))) ∧
  ((((∑ «p» ∈ Finset.range (23 : ℕ), (∑ «q» ∈ Finset.range (23 : ℕ), (((Numerics.«gP» «p» «q») + (Numerics.«gQ» «p» «q»)) * ((Numerics.«gT» «p» «q») - ((46 : ℝ) * (Numerics.«gV» «p» «q»)))))) + ((∑ «p» ∈ Finset.range (23 : ℕ), (∑ «q» ∈ Finset.range (23 : ℕ), (∑ «r» ∈ Finset.range (23 : ℕ), (∑ «s» ∈ Finset.range (23 : ℕ), ((((((Numerics.«gP» «p» «q») + (Numerics.«gQ» «p» «q»)) * ((Numerics.«gP» «r» «s») + (Numerics.«gQ» «r» «s»))) - ((Numerics.«gP» «p» «s») * (Numerics.«gP» «q» «r»))) - ((Numerics.«gQ» «p» «s») * (Numerics.«gQ» «q» «r»))) * (Numerics.«gG» «p» «q» «r» «s»)))))) / (2 : ℝ)))) ≤ (-(3230 : ℝ))) ∧
  True
section
open QM Numerics
noncomputable def bb (p:ℕ) := gto (ga p) 0 fun k=>gl p k
lemma pc (a b) : productCentre a 0 b 0=0 := by ext; simp [productCentre]
lemma result (h:B.Facts) : Claim 0 ∧ ¬Claim 0.99998746 := by
  obtain ⟨a,w,e,-⟩ := h
  --> a : ∀ p < 23, 0 < ga p;  w : ∀ i < 5, 0 < gW i i
  --> e : ∑ p ∈ Finset.range 23, ∑ q ∈ Finset.range 23, (gP p q + gQ p q) * (gT p q - 46 * gV p q) + (∑ p ∈ Finset.range 23, ∑ q ∈ Finset.range 23, ∑ r ∈ Finset.range 23, ∑ s ∈ Finset.range 23, ((gP p q + gQ p q) * (gP r s + gQ r s) - gP p s * gP q r - gQ p s * gQ q r) * gG p q r s) / 2 ≤ -3230
  have A (p) (h:p<23) : 0<ga p := a p (by simpa using h)
  have T (p) (h:p<23) : Trial (bb p) := by have := A p h; unfold bb; /-> this : 0 < ga p  ⊢ Trial (gto (ga p) 0 fun k => gl p ↑k) -/ fun_prop (disch:=assumption)
  have O : Orbitals 5 (combine 23 bb gU) := orbitals_of_gramSchmidt T gS gC gW
    (fun p h q k=>by unfold bb; rw [gto_overlap (add_pos (A p h) (A q k)),Fin.prod_univ_three]; /-> p : ℕ;  h : p < 23;  q : ℕ;  k : q < 23  ⊢ qm_overlap (ga p) (WithLp.ofLp 0 0) (gl p ↑0) (ga q) (WithLp.ofLp 0 0) (gl q ↑0) * qm_overlap (ga p) (WithLp.ofLp 0 1) (gl p ↑1) (ga q) (WithLp.ofLp 0 1) (gl q ↑1) * qm_overlap (ga p) (WithLp.ofLp 0 2) (gl p ↑2) (ga q) (WithLp.ofLp 0 2) (gl q ↑2) = gS p q -/ rfl)
    (by intros; rw [gW]; try simp only [Finset.sum_range]) (by intros; rw [gU]; try simp only [Finset.sum_range]) (fun i h=>w i (by simpa using h))
  have P : Orbitals 2 (combine 23 bb gU) := ⟨fun i h=>O.1 i (by omega),fun i h j k=>O.2 i (by omega) j (by omega)⟩
  obtain ⟨t,p,n⟩ := occupy_spec (N:=7) O P rfl
  --> t : Trial (occupy 7 5 (combine 23 bb gU) (combine 23 bb gU))
  --> p : Pauli 5 (occupy 7 5 (combine 23 bb gU) (combine 23 bb gU))
  --> n : ∫ (x : Config 7), occupy 7 5 (combine 23 bb gU) (combine 23 bb gU) x ^ 2 = 1
  have ad (Z) : Admits (At Z).Allowed _ := ((smoothable_pauli 5).and (smoothable_spin 5)).admits t ⟨p,ps _⟩
  --> ad : ∀ (Z : ℝ), Admits (At Z).Allowed (occupy 7 5 (combine 23 bb gU) (combine 23 bb gU))
  have r (Z) : Regular (At Z) := (regular_molecule 7 5 _).restrict (ad Z) (by rw [n]; norm_num) (by
    --> Z : ℝ
    --> ⊢ ∀ (t : ℝ) (f g : Config 7 → ℝ), Test f → Test g → PureSpin 5 f → PureSpin 5 g → PureSpin 5 fun x => t * f x + g x
    intro t f g _ _ a b j h x
    --> t : ℝ;  f g : Config 7 → ℝ;  a✝¹ : Test f;  a✝ : Test g;  a : PureSpin 5 f;  b : PureSpin 5 g
    --> j : Fin 7;  h : 5 ≤ ↑j;  x : Fin 7 → Space
    --> ⊢ (fun x => t * f x + g x) x = ∑ i with ↑i < 5, (fun x => t * f x + g x) (x ∘ ⇑(Equiv.swap i j))
    simp only [Finset.sum_add_distrib,←Finset.mul_sum]
    --> ⊢ t * f x + g x = t * ∑ i with ↑i < 5, f (x ∘ ⇑(Equiv.swap i j)) + ∑ x_1 with ↑x_1 < 5, g (x ∘ ⇑(Equiv.swap x_1 j))
    rw [←a j h x,←b j h x])
  refine fin r ((r 46).groundEnergy_le (ad 46) (by rw [n]; norm_num) ?_)
  --> ⊢ (At 46).energy (occupy 7 5 (combine 23 bb gU) (combine 23 bb gU)) ≤ -3230 * ∫ (x : Config 7), occupy 7 5 (combine 23 bb gU) (combine 23 bb gU) x ^ 2
  rw [n,mul_one,←form_self]
  --> ⊢ form (At 46) … (occupy 7 5 (combine 23 bb gU) (combine 23 bb gU)) ≤ -3230
  refine ((elements_molecule 7 5 [(46,!₂[0,0,0])]).density (P:=gP) (Q:=gQ) T O P rfl (fun _ _=>rfl) (fun _ _=>rfl)).trans_le (Eq.trans_le ?_ e)
  rw [show nuclearRepulsion [(46,!₂[0,0,0])]=0 by simp [nuclearRepulsion],zero_add]
  have sg {f g:ℕ→ℝ} (h:∀p<23,f p=g p) : ∑p∈Finset.range 23,f p=∑p∈Finset.range 23,g p := Finset.sum_congr rfl (by simpa using h)
  refine congrArg₂ (fun a b:ℝ=>a+b/2) (sg fun p h=>sg fun q k=>congrArg _ ?_) (sg fun p h=>sg fun q k=>sg fun r l=>sg fun s m=>congrArg _ ?_)
  --> p : ℕ;  h : p < 23;  q : ℕ;  k : q < 23
  --> ⊢ form₁ (fun y => -(List.map (fun n => n.1 / ‖y - n.2‖) [(46, !₂[0, 0, 0])]).sum) (bb p) (bb q) = gT p q - 46 * gV p q
  · have H := add_pos (A p h) (A q k)
    --> H : 0 < ga p + ga q
    have v : ∫x,1/‖x-0‖*(bb p x*bb q x)=gV p q := by
      unfold bb; rw [gto_coulomb H]; simp only [pc,sub_self,hermiteCoulomb_eq]; /-> ⊢ (2 * Real.pi / (ga p + ga q) * hermiteSum (ga p) 0 (fun k => gl p ↑k) (ga q) 0 (fun k => gl q ↑k) fun t => qm_hermite_coulomb (ga p + ga q) (t 0) (t 1) (t 2) (WithLp.ofLp 0 0) (WithLp.ofLp 0 1) (WithLp.ofLp 0 2)) = gV p q -/ rfl
    simp only [List.map_cons,List.map_nil,List.sum_singleton,zz]
    --> ⊢ form₁ (fun y => -(46 / ‖y - 0‖)) (bb p) (bb q) = gT p q - 46 * gV p q
    rw [form₁_eq (by fun_prop) (T p h) (T q k),←v,sub_eq_add_neg (gT p q),←integral_const_mul,←integral_neg]
    --> ⊢ ∑ k, (∫ (x : Space), pd (unit k) (bb p) x * pd (unit k) (bb q) x) / 2 + ∫ (x : Space), -(46 / ‖x - 0‖) * (bb p x * bb q x) = gT p q + ∫ (a : Space), -(46 * (1 / ‖a - 0‖ * (bb p a * bb q a)))
    refine congrArg₂ (·+·) ?_ (by congr 1; ext x; /-> x : Space  ⊢ -(46 / ‖x - 0‖) * (bb p x * bb q x) = -(46 * (1 / ‖x - 0‖ * (bb p x * bb q x))) -/ ring)
    --> ⊢ ∑ k, (∫ (x : Space), pd (unit k) (bb p) x * pd (unit k) (bb q) x) / 2 = gT p q
    simp only [bb,gto_slopes H]
    --> ⊢ ∑ x, (∏ x_1, if x_1 = x then qm_slopes (ga p) (WithLp.ofLp 0 x_1) (gl p ↑x_1) (ga q) (WithLp.ofLp 0 x_1) (gl q ↑x_1) else qm_overlap (ga p) (WithLp.ofLp 0 x_1) (gl p ↑x_1) (ga q) (WithLp.ofLp 0 x_1) (gl q ↑x_1)) / 2 = gT p q
    simp [Fin.sum_univ_three,Fin.prod_univ_three,gT,add_div]
  --> p : ℕ;  h : p < 23;  q : ℕ;  k : q < 23;  r : ℕ;  l : r < 23;  s : ℕ;  m : s < 23
  --> ⊢ ∫ (y : Space) (z : Space), (bb p * bb q) y * (bb r * bb s) z / ‖y - z‖ = gG p q r s
  · simp only [bb,Pi.mul_apply]
    --> ⊢ ∫ (y : Space) (z : Space), gto (ga p) 0 (fun k => gl p ↑k) y * gto (ga q) 0 (fun k => gl q ↑k) y * (gto (ga r) 0 (fun k => gl r ↑k) z * gto (ga s) 0 (fun k => gl s ↑k) z) / ‖y - z‖ = gG p q r s
    rw [gto_repulsion (add_pos (A p h) (A q k)) (add_pos (A r l) (A s m))]
    simp only [pc,sub_self,hermiteCoulomb_eq]; rfl
end

-- Module Main
theorem Facts.B (h : _root_.Facts) : B.Facts :=
  ⟨h.1, h.2.1, h.2.2.1, trivial⟩
section
theorem main : Facts → Claim (0.0) ∧ ¬Claim (0.99998746) := fun h => by
  --> ⊢ Claim 0.0 ∧ ¬Claim 0.99998746
  rw [show (0.0:ℝ)=0 by norm_num]; /-> ⊢ Claim 0 ∧ ¬Claim 0.99998746 -/ exact result h.B
end
```
